# Li₂NH₂⁺: indirect repulsion: bounds proved in Lean

## Problem

I want rigorous lower and upper bounds on the indirect, or exchange-correlation, part of the electrons' repulsion in the ground state of the ion Li₂NH₂⁺ (SMILES [Li][NH2+][Li]). That is the mean of 1/rᵢⱼ summed over the pairs of electrons, less ½ ∫∫ ρ(r) ρ(r′)/|r − r′|, where ρ is the electron density, in hartree. The Hamiltonian is the nonrelativistic Coulomb one, with fixed point nuclei, whose positions the Lean file below gives in bohr. If the lowest level is degenerate, I want the least value over its real wave functions.

## Result

The exact value is between -2770.2 and 1366.3.

## The claim in Lean 4

```lean
import Mathlib

open MeasureTheory

abbrev Space := EuclideanSpace ℝ (Fin 3)

/-- `N` quantum particles: their masses, their potential energy, and a condition on their wave function. -/
structure Particles (N : ℕ) where
  mass : Fin N → ℝ
  potential : (Fin N → Space) → ℝ
  Allowed : ((Fin N → Space) → ℝ) → Prop

def Particles.IsState {N : ℕ} (S : Particles N) (ψ : (Fin N → Space) → ℝ) : Prop :=
  ContDiff ℝ (⊤ : ℕ∞) ψ ∧ HasCompactSupport ψ ∧ S.Allowed ψ ∧ ∫ x, ψ x ^ 2 = 1

noncomputable def kinetic {N : ℕ} (mass : Fin N → ℝ) (ψ : (Fin N → Space) → ℝ)
    (x : Fin N → Space) : ℝ :=
  ∑ i, ∑ k, fderiv ℝ ψ x (Pi.single i (EuclideanSpace.single k 1)) ^ 2 / (2 * mass i)

noncomputable def Particles.energy {N : ℕ} (S : Particles N) (ψ : (Fin N → Space) → ℝ) : ℝ :=
  ∫ x, (kinetic S.mass ψ x + S.potential x * ψ x ^ 2)

noncomputable def Particles.groundEnergy {N : ℕ} (S : Particles N) : ℝ :=
  sInf (S.energy '' {ψ | S.IsState ψ})

/-- The Pauli principle for electrons, of which the first `up` have spin up and the rest spin down. -/
def Pauli {N : ℕ} (up : ℕ) (ψ : (Fin N → Space) → ℝ) : Prop :=
  ∀ i j : Fin N, i ≠ j → (i.val < up ↔ j.val < up) → ∀ x, ψ (x ∘ Equiv.swap i j) = -ψ x

/-- The Coulomb energy of electrons at `x`, among nuclei given as (charge, position). -/
noncomputable def coulomb {N : ℕ} (nuclei : List (ℝ × Space)) (x : Fin N → Space) : ℝ :=
  ∑ i, ((∑ j ∈ Finset.Iio i, 1 / ‖x i - x j‖) - (nuclei.map fun n => n.1 / ‖x i - n.2‖).sum)

/-- The Coulomb repulsion of the nuclei, with each pair counted once. -/
noncomputable def nuclearRepulsion : List (ℝ × Space) → ℝ
  | [] => 0
  | n :: rest => (rest.map fun m => n.1 * m.1 / ‖n.2 - m.2‖).sum + nuclearRepulsion rest

/-- `N` electrons, `up` of them with spin up, among fixed nuclei. -/
noncomputable def molecule (N up : ℕ) (nuclei : List (ℝ × Space)) : Particles N where
  mass _ := 1
  potential x := coulomb nuclei x + nuclearRepulsion nuclei
  Allowed := Pauli up

/-- The same particles, with a further condition on their wave function. -/
def Particles.restrict {N : ℕ} (S : Particles N) (P : ((Fin N → Space) → ℝ) → Prop) : Particles N :=
  { S with Allowed := fun ψ => S.Allowed ψ ∧ P ψ }

/-- The same particles, with `V` added to their potential energy. -/
def Particles.perturb {N : ℕ} (S : Particles N) (V : (Fin N → Space) → ℝ) : Particles N :=
  { S with potential := fun x => S.potential x + V x }

/-- The energy levels, by the min-max principle. They are counted from 0, with multiplicity. -/
noncomputable def Particles.level {N : ℕ} (S : Particles N) (k : ℕ) : ℝ :=
  sInf {E | ∃ ψ : Fin (k + 1) → (Fin N → Space) → ℝ, ∀ c : Fin (k + 1) → ℝ, ∑ a, c a ^ 2 = 1 →
    S.IsState (∑ a, c a • ψ a) ∧ S.energy (∑ a, c a • ψ a) ≤ E}

noncomputable def mean {N : ℕ} (f ψ : (Fin N → Space) → ℝ) : ℝ :=
  ∫ x, f x * ψ x ^ 2

/-- The value of `A` in the ground state, or its least value if there are several: the lower limit of
`A ψ` as the energy of `ψ` tends to the lowest. -/
noncomputable def Particles.groundValue {N : ℕ} (S : Particles N) (A : ((Fin N → Space) → ℝ) → ℝ) : ℝ :=
  sSup {a | ∃ ε > 0, ∀ ψ, S.IsState ψ → S.energy ψ ≤ S.groundEnergy + ε → a ≤ A ψ}

/-- The sum of `g` of the distance over the pairs of electrons, with each pair counted once. -/
noncomputable def pairSum {N : ℕ} (g : ℝ → ℝ) (x : Fin N → Space) : ℝ :=
  ∑ i, ∑ j ∈ Finset.Iio i, g ‖x i - x j‖

/-- The classical repulsion of the electron density with itself, ½ ∫∫ ρ(r) ρ(r') / |r - r'|. -/
noncomputable def directEnergy {N : ℕ} (ψ : (Fin N → Space) → ℝ) : ℝ :=
  mean (fun x => mean (fun y => ∑ i, ∑ j, 1 / ‖x i - y j‖) ψ) ψ / 2

noncomputable def nuclei : List (ℝ × Space) :=
  [(3, !₂[-3.233, 0, -1.085]), (7, !₂[0, 0, 0.451]), (3, !₂[3.233, 0, -1.085]),
   (1, !₂[0, 1.513, 1.675]), (1, !₂[0, -1.513, 1.675])]

noncomputable def quantity : ℝ :=
  (molecule 14 7 nuclei).groundValue fun ψ => mean (pairSum fun r => 1 / r) ψ - directEnergy ψ

def Claim (bound : ℝ) : Prop :=
  bound ≤ quantity
```

No numerical facts are assumed, so `Facts` below is just `True`.

## Proof

Comments that start with `-->` or `/->` are Lean's own output: what is new in the first goal and its hypotheses before the next tactic, apart from very long entries. In them, … is a subterm that hasn't changed since that goal or hypothesis was last shown.

```lean
noncomputable section
abbrev X := Fin 14 → Space
abbrev S := molecule 14 7 nuclei
abbrev e (k : Fin 3) : Space := EuclideanSpace.single k 1
instance : (volume : Measure X).IsAddHaarMeasure := Measure.pi.isAddHaarMeasure _
variable {f : X → ℝ}
def Q (f : X → ℝ) (v : X) := ∫ x, fderiv ℝ f x v ^ 2
lemma cd (h : ContDiff ℝ (⊤:ℕ∞) f) (v : X) : Continuous fun x => fderiv ℝ f x v :=
 (h.continuous_fderiv (by simp)).clm_apply continuous_const
lemma ic (h : S.IsState f) {g : X → ℝ} (c : Continuous g) : Integrable fun x => g x*f x :=
 (c.mul h.1.continuous).integrable_of_hasCompactSupport h.2.1.mul_left
lemma i2 (h : S.IsState f) {g : X → ℝ} (c : Continuous g) : Integrable fun x => g x*f x^2 := by
 simpa [sq,mul_assoc] using ic h (c.mul h.1.continuous)
lemma iq (h : S.IsState f) (v : X) : Integrable fun x => fderiv ℝ f x v^2 := by
 simp only [sq]
 --> ⊢ Integrable (fun x => (fderiv ℝ f x) v * (fderiv ℝ f x) v) volume
 exact ((cd h.1 v).mul (cd h.1 v)).integrable_of_hasCompactSupport (h.2.1.fderiv_apply ℝ v).mul_left
lemma ibp (h : S.IsState f) {g : X → ℝ} (c : ContDiff ℝ (⊤:ℕ∞) g) (v : X) :
 ∫ x, (fderiv ℝ g x v-g x^2)*f x^2 ≤ Q f v := by
 have d := h.1.differentiable (by simp)
 --> d : Differentiable ℝ f
 have a (x) : fderiv ℝ (fun x => f x^2) x v=2*fderiv ℝ f x v*f x := by
  rw [((d x).hasFDerivAt.pow 2).fderiv]; simp; /-> ⊢ 2 * f x * (fderiv ℝ f x) v = 2 * (fderiv ℝ f x) v * f x -/ ring
 have i : Integrable fun x => g x*fderiv ℝ (fun x => f x^2) x v := by
  simp only [a,← mul_assoc]
  --> ⊢ Integrable (fun x => g x * 2 * (fderiv ℝ f x) v * f x) volume
  exact ic h ((c.continuous.mul continuous_const).mul (cd h.1 v))
 have j := i2 h (cd c v)
 --> j : Integrable (fun x => (fderiv ℝ g x) v * f x ^ 2) volume
 have k := i2 h (g:=fun x => g x^2) (c.continuous.pow 2)
 --> k : Integrable (fun x => g x ^ 2 * f x ^ 2) volume
 have p := integral_mul_fderiv_eq_neg_fderiv_mul_of_integrable j i (i2 h c.continuous) (fun x _ => c.differentiable (by simp) x) (fun x _ => (d x).pow 2)
 --> p : ∫ (x : X), g x * (fderiv ℝ (fun x => f x ^ 2) x) v = -∫ (x : X), (fderiv ℝ g x) v * f x ^ 2
 have q : 0 ≤ ∫ x, g x*fderiv ℝ (fun x => f x^2) x v+g x^2*f x^2+fderiv ℝ f x v^2 :=
  integral_nonneg fun x => by simp only [a,Pi.zero_apply]; /-> x : X  ⊢ 0 ≤ g x * (2 * (fderiv ℝ f x) v * f x) + g x ^ 2 * f x ^ 2 + (fderiv ℝ f x) v ^ 2 -/ nlinarith [sq_nonneg (g x*f x+fderiv ℝ f x v)]
 rw [integral_add (by exact i.add k) (iq h v),integral_add i k] at q
 --> q : 0 ≤ ((∫ (a : X), g a * (fderiv ℝ (fun x => f x ^ 2) a) v) + ∫ (a : X), g a ^ 2 * f a ^ 2) + ∫ (a : X), (fderiv ℝ f a) v ^ 2
 simp only [sub_mul,Q]; rw [integral_sub j k]; /-> ⊢ (∫ (a : X), (fderiv ℝ g a) v * f a ^ 2) - ∫ (a : X), g a ^ 2 * f a ^ 2 ≤ ∫ (x : X), (fderiv ℝ f x) v ^ 2 -/ linarith
def B (f g : X → ℝ) (b : ℝ) := Integrable (fun x => g x*f x^2) ∧ mean g f ≤ b
lemma B.mono {g a b} (h : B f g a) (l : a≤b) : B f g b := ⟨h.1,h.2.trans l⟩
lemma bs {ι} (s : Finset ι) {g : ι → X → ℝ} {b : ι → ℝ} (h : ∀ i∈s, B f (g i) (b i)) : B f (fun x => ∑ i∈s,g i x) (∑ i∈s,b i) := by
 simp only [B,mean,Finset.sum_mul]
 --> ⊢ Integrable (fun x => ∑ i ∈ s, g i x * f x ^ 2) volume ∧ ∫ (x : Fin 14 → Space), ∑ i ∈ s, g i x * f x ^ 2 ≤ ∑ i ∈ s, b i
 refine ⟨integrable_finsetSum _ fun i m => (h i m).1,?_⟩
 --> ⊢ ∫ (x : Fin 14 → Space), ∑ i ∈ s, g i x * f x ^ 2 ≤ ∑ i ∈ s, b i
 rw [integral_finsetSum _ fun i m => (h i m).1]
 --> ⊢ ∑ i ∈ s, ∫ (a : X), g i a * f a ^ 2 ≤ ∑ i ∈ s, b i
 exact Finset.sum_le_sum fun i m => (h i m).2
lemma reg (h : S.IsState f) (L : X →L[ℝ] Space) (a : Space) (v : Fin 3 → X) (hv : ∀ k,L (v k)=e k) {c d : ℝ} (hc : 0<c) (hd : 0<d) :
 B f (fun x => (√(‖L x-a‖^2+d))⁻¹) ((∑ k,Q f (v k)+c^2)/(2*c)) := by
 let r := fun x => √(‖L x-a‖^2+d)
 have p (x) : 0<r x := by positivity
 have l : ContDiff ℝ (⊤:ℕ∞) fun x => L x-a := by fun_prop
 have s : ContDiff ℝ (⊤:ℕ∞) fun x => (r x)⁻¹ := (((l.norm_sq ℝ).add contDiff_const).sqrt fun x => by positivity).inv fun x => (p x).ne'
 let g := fun (k : Fin 3) x => c*((L x-a) k*(r x)⁻¹)
 have t (k) : ContDiff ℝ (⊤:ℕ∞) (g k) := contDiff_const.mul ((contDiff_euclidean.1 l k).mul s)
 have D (k x) : fderiv ℝ (g k) x (v k)-g k x^2=c/r x-(c/r x+c^2)*((L x-a) k^2/r x^2) := by
  have u := (L.hasFDerivAt (x:=x)).sub_const a
  --> u : HasFDerivAt (fun x => L x - a) L x
  have w := (hasDerivAt_inv (p x).ne').comp_hasFDerivAt x ((u.norm_sq.add_const d).sqrt (by positivity))
  --> w : HasFDerivAt ((fun y => y⁻¹) ∘ r) (-(r x ^ 2)⁻¹ • (1 / (2 * √(‖L x - a‖ ^ 2 + d))) • 2 • (innerSL ℝ) (L x - a) ∘SL L) x
  have z : HasFDerivAt (g k) _ x := (((EuclideanSpace.proj k : Space →L[ℝ] ℝ).hasFDerivAt.comp x u).mul w).const_mul c
  --> z : HasFDerivAt (g k) (c • ((⇑(EuclideanSpace.proj k) ∘ fun x => L x - a) x • -(r x ^ 2)⁻¹ • (1 / (2 * √(‖L x - a‖ ^ 2 + d))) • 2 • (innerSL ℝ) (L x - a) ∘SL L + ((fun y => y⁻¹) ∘ r) x • EuclideanSpace.proj k ∘SL L)) x
  rw [z.fderiv]; simp [hv,g,r,e,EuclideanSpace.inner_single_right]; /-> ⊢ -(c * (((L x).ofLp k - a.ofLp k) * ((√(‖L x - a‖ ^ 2 + d) ^ 2)⁻¹ * ((√(‖L x - a‖ ^ 2 + d))⁻¹ * 2⁻¹ * (2 * ((L x).ofLp k - a.ofLp k)))))) + c * (√(‖L x - a‖ ^ 2 + d))⁻¹ - (c * (((L x).ofLp k - a.ofLp k) * (√(‖L x - a‖ ^ 2 + d))⁻¹)) ^ 2 = c / √(‖L x - a‖ ^ 2 + d) - (c / √(‖L x - a‖ ^ 2 + d) + c ^ 2) * (((L x).ofLp k - a.ofLp k) ^ 2 / √(‖L x - a‖ ^ 2 + d) ^ 2) -/ ring
 have b := bs Finset.univ (g:=fun k x => fderiv ℝ (g k) x (v k)-g k x^2) fun k _ => ⟨i2 h ((cd (t k) _).sub ((t k).continuous.pow 2)),ibp h (t k) (v k)⟩
 --> b : B f (fun x => ∑ i, ((fderiv ℝ (g i) x) (v i) - g i x ^ 2)) (∑ i, Q f (v i))
 have i := i2 h s.continuous
 --> i : Integrable (fun x => (r x)⁻¹ * f x ^ 2) volume
 have j := i2 h (continuous_const (y:=c^2))
 --> j : Integrable (fun x => c ^ 2 * f x ^ 2) volume
 refine ⟨i,?_⟩
 --> ⊢ mean (fun x => (√(‖L x - a‖ ^ 2 + d))⁻¹) f ≤ (∑ k, Q f (v k) + c ^ 2) / (2 * c)
 have z : ∫ x, 2*c*((r x)⁻¹*f x^2)-c^2*f x^2 ≤ ∑ k,Q f (v k) := by
  refine (integral_mono ((i.const_mul _).sub j) b.1 fun x => ?_).trans b.2
  --> x : X
  --> ⊢ ((fun x => 2 * c * ((r x)⁻¹ * f x ^ 2)) - fun x => c ^ 2 * f x ^ 2) x ≤ (fun x => ∑ i, ((fderiv ℝ (g i) x) (v i) - g i x ^ 2)) x * f x ^ 2
  simp only [D,Pi.sub_apply,Finset.sum_sub_distrib,← Finset.mul_sum,← Finset.sum_div,← EuclideanSpace.real_norm_sq_eq]
  --> ⊢ 2 * c * ((r x)⁻¹ * f x ^ 2) - c ^ 2 * f x ^ 2 ≤ ((∑ i, c) / r x - (c / r x + c ^ 2) * (‖L x - a‖ ^ 2 / r x ^ 2)) * f x ^ 2
  have q : ‖L x-a‖^2/r x^2≤1 := div_le_one_of_le₀ (by rw [Real.sq_sqrt (by positivity)]; linarith) (sq_nonneg _)
  have := mul_le_mul_of_nonneg_left q (show 0≤(c/r x+c^2)*f x^2 by positivity)
  --> this : (c / r x + c ^ 2) * f x ^ 2 * (‖L x - a‖ ^ 2 / r x ^ 2) ≤ (c / r x + c ^ 2) * f x ^ 2 * 1
  rw [Fin.sum_univ_three]; /-> ⊢ … ≤ ((c + c + c) / r x - …) * f x ^ 2 -/ linear_combination this
 rw [integral_sub (i.const_mul _) j,integral_const_mul,integral_const_mul,h.2.2.2] at z
 --> z : (2 * c * ∫ (a : X), (r a)⁻¹ * f a ^ 2) - c ^ 2 * 1 ≤ ∑ k, Q f (v k)
 rw [le_div_iff₀ (by positivity),mean]; /-> ⊢ (∫ (x : Fin 14 → Space), (√(‖L x - a‖ ^ 2 + d))⁻¹ * f x ^ 2) * (2 * c) ≤ ∑ k, Q f (v k) + c ^ 2 -/ linarith
lemma hyd (h : S.IsState f) (L : X →L[ℝ] Space) (a : Space) (v : Fin 3 → X) (hv : ∀ k,L (v k)=e k) {c : ℝ} (hc : 0<c) :
 B f (fun x => 1/‖L x-a‖) ((∑ k,Q f (v k)+c^2)/(2*c)) := by
 have b (n : ℕ) := reg h L a v hv hc (d:=1/(n+1)) (by positivity)
 --> b : ∀ (n : ℕ), B f (fun x => (√(‖L x - a‖ ^ 2 + 1 / (↑n + 1)))⁻¹) ((∑ k, Q f (v k) + c ^ 2) / (2 * c))
 have := h.1.continuous
 --> this : Continuous f
 have m : Measurable fun x => 1/‖L x-a‖*f x^2 := by fun_prop
 have p : 0 ≤ᵐ[volume] fun x => 1/‖L x-a‖*f x^2 := .of_forall fun x => by positivity
 have z : ∫⁻ x,.ofReal (1/‖L x-a‖*f x^2) ≤ .ofReal ((∑ k,Q f (v k)+c^2)/(2*c)) := by
  refine le_trans (lintegral_mono fun x => ?_) ((lintegral_liminf_le' (u:=Filter.atTop) fun n => (b n).1.aemeasurable.ennreal_ofReal).trans ?_)
  --> x : X
  --> ⊢ … ≤ Filter.liminf (fun i => ENNReal.ofReal ((fun x => (√(‖L x - a‖ ^ 2 + 1 / (↑i + 1)))⁻¹) x * f x ^ 2)) Filter.atTop
  · by_cases o : ‖L x-a‖=0
    --> o : ‖L x - a‖ = 0
    · simp [o]
    --> o : ¬‖L x - a‖ = 0
    have t := ENNReal.tendsto_ofReal (((tendsto_one_div_add_atTop_nhds_zero_nat.const_add (‖L x-a‖^2)).sqrt.inv₀ (by simpa using o)).mul_const (f x^2))
    --> t : Filter.Tendsto (fun a_1 => ENNReal.ofReal ((√(‖L x - a‖ ^ 2 + 1 / (↑a_1 + 1)))⁻¹ * f x ^ 2)) Filter.atTop (nhds (ENNReal.ofReal ((√(‖L x - a‖ ^ 2 + 0))⁻¹ * f x ^ 2)))
    rw [t.liminf_eq]; /-> ⊢ ENNReal.ofReal (1 / ‖L x - a‖ * f x ^ 2) ≤ ENNReal.ofReal ((√(‖L x - a‖ ^ 2 + 0))⁻¹ * f x ^ 2) -/ simp
  --> ⊢ Filter.liminf (fun i => ∫⁻ (a_1 : X), ENNReal.ofReal ((fun x => (√(‖L x - a‖ ^ 2 + 1 / (↑i + 1)))⁻¹) a_1 * f a_1 ^ 2)) Filter.atTop ≤ …
  · refine Filter.liminf_le_of_frequently_le' (.of_forall fun n => ?_)
    --> n : ℕ
    --> ⊢ ∫⁻ (a_1 : X), ENNReal.ofReal ((fun x => (√(‖L x - a‖ ^ 2 + 1 / (↑n + 1)))⁻¹) a_1 * f a_1 ^ 2) ≤ …
    rw [← ofReal_integral_eq_lintegral_ofReal (b n).1 (.of_forall fun x => by positivity)]
    --> ⊢ ENNReal.ofReal (∫ (x : X), … x * f x ^ 2) ≤ …
    exact ENNReal.ofReal_le_ofReal (b n).2
 refine ⟨⟨m.aestronglyMeasurable,(hasFiniteIntegral_iff_ofReal p).2 (z.trans_lt ENNReal.ofReal_lt_top)⟩,?_⟩
 --> ⊢ mean (fun x => 1 / ‖L x - a‖) f ≤ (∑ k, Q f (v k) + c ^ 2) / (2 * c)
 rw [mean,integral_eq_lintegral_of_nonneg_ae p m.aestronglyMeasurable]
 --> ⊢ (∫⁻ (a_1 : X), ENNReal.ofReal (1 / ‖L a_1 - a‖ * f a_1 ^ 2)).toReal ≤ (∑ k, Q f (v k) + c ^ 2) / (2 * c)
 exact ENNReal.toReal_le_of_le_ofReal (by unfold Q; positivity) z
def Ki (f : X → ℝ) (i : Fin 14) := ∑ k,Q f (Pi.single i (e k))
def K (f : X → ℝ) := ∑ i,Ki f i
def U (a : Space) (x : X) := ∑ i,1/‖x i-a‖
def W : X → ℝ := pairSum fun r => 1/r
lemma bu (h : S.IsState f) (c : ℝ) (hc : 0<c) (a) : B f (U a) ((K f+14*c^2)/(2*c)) := by
 refine (bs Finset.univ fun i _ => hyd h (.proj i) a (fun k => Pi.single i (e k)) (by simp) hc).mono ?_
 --> ⊢ ∑ i, (∑ k, Q f (Pi.single i (e k)) + c ^ 2) / (2 * c) ≤ (K f + 14 * c ^ 2) / (2 * c)
 simp [← Finset.sum_div,Finset.sum_add_distrib,K,Ki]
lemma alg (a : Fin 14 → ℝ) : ∑ i,∑ j∈Finset.Iio i,(1/2*(a i-a j))^2≤3.5*∑ i,a i^2 := by
 have h := sq_nonneg (∑ i,a i)
 --> h : 0 ≤ (∑ i, a i) ^ 2
 simp only [← Finset.filter_gt_eq_Iio,Finset.sum_filter]
 --> ⊢ (∑ x, ∑ a_1, if a_1 < x then (1 / 2 * (a x - a a_1)) ^ 2 else 0) ≤ 3.5 * ∑ i, a i ^ 2
 simp [Fin.sum_univ_succ,-Fin.succ_pos] at h ⊢
 --> h : 0 ≤ (a 0 + (a 1 + (a 2 + (a 3 + (a 4 + (a 5 + (a 6 + (a 7 + (a 8 + (a 9 + (a 10 + (a 11 + (a 12 + a 13))))))))))))) ^ 2
 --> ⊢ (long)
 linarith
lemma bw (h : S.IsState f) (c : ℝ) (hc : 0<c) : B f W ((3.5*K f+91*c^2)/(2*c)) := by
 let v (i j : Fin 14) (k) : X := (1/2:ℝ)•(Pi.single i (e k)-Pi.single j (e k))
 have b (i j : Fin 14) (n : j≠i) : B f (fun x => 1/‖x i-x j‖) ((∑ k,Q f (v i j k)+c^2)/(2*c)) := by
  simpa using hyd h ((.proj i : X →L[ℝ] Space)-.proj j) 0 (v i j) (fun k => by simp [v,n,n.symm]; module) hc
 refine (bs Finset.univ fun i _ => bs (Finset.Iio i) fun j m => b i j (Finset.mem_Iio.1 m).ne).mono ?_
 --> ⊢ ∑ i, ∑ i_1 < i, (∑ k, Q f (v i i_1 k) + c ^ 2) / (2 * c) ≤ (3.5 * K f + 91 * c ^ 2) / (2 * c)
 have q (k) : ∑ i,∑ j∈Finset.Iio i,Q f (v i j k)≤3.5*∑ i,Q f (Pi.single i (e k)) := by
  have I (i) := integrable_finsetSum (Finset.Iio i) fun j _ => iq h (v i j k)
  --> I : ∀ (i : Fin 14), Integrable (fun a => ∑ i_1 < i, (fderiv ℝ f a) (v i i_1 k) ^ 2) volume
  have z := integral_mono (integrable_finsetSum Finset.univ fun i _ => I i) ((integrable_finsetSum Finset.univ fun i _ => iq h (Pi.single i (e k))).const_mul 3.5) fun x => by
   --> x : X
   --> ⊢ ∑ i, ∑ i_1 < i, (fderiv ℝ f x) (v i i_1 k) ^ 2 ≤ 3.5 * ∑ i, (fderiv ℝ f x) (Pi.single i (e k)) ^ 2
   simp only [v,map_smul,map_sub,smul_eq_mul]; /-> ⊢ ∑ x_1, ∑ x_2 < x_1, (1 / 2 * ((fderiv ℝ f x) (Pi.single x_1 (e k)) - (fderiv ℝ f x) (Pi.single x_2 (e k)))) ^ 2 ≤ … -/ exact alg _
  --> z : ∫ (x : X), ∑ i, ∑ i_1 < i, (fderiv ℝ f x) (v i i_1 k) ^ 2 ≤ ∫ (x : X), 3.5 * ∑ i, (fderiv ℝ f x) (Pi.single i (e k)) ^ 2
  rw [integral_const_mul,integral_finsetSum _ fun i _ => I i] at z
  --> z : ∑ i, ∫ (a : X), ∑ i_1 < i, (fderiv ℝ f a) (v i i_1 k) ^ 2 ≤ 3.5 * ∫ (a : X), ∑ i, (fderiv ℝ f a) (Pi.single i (e k)) ^ 2
  simpa only [integral_finsetSum _ fun k _ => iq h _,Q] using z
 have n : ∑ i : Fin 14,∑ j∈Finset.Iio i,c^2=91*c^2 := by
  simp only [Finset.sum_const,Fin.card_Iio]; simp [Fin.sum_univ_succ]; ring
 simp only [← Finset.sum_div]
 --> ⊢ (∑ i, ∑ i_1 < i, (∑ k, Q f (v i i_1 k) + c ^ 2)) / (2 * c) ≤ (3.5 * K f + 91 * c ^ 2) / (2 * c)
 refine div_le_div_of_nonneg_right ?_ (by positivity)
 --> ⊢ ∑ i, ∑ i_1 < i, (∑ k, Q f (v i i_1 k) + c ^ 2) ≤ 3.5 * K f + 91 * c ^ 2
 simp only [K,Ki,Fin.sum_univ_three,Finset.sum_add_distrib,n]
 --> ⊢ ∑ x, ∑ x_1 < x, Q f (v x x_1 0) + ∑ x, ∑ x_1 < x, Q f (v x x_1 1) + ∑ x, ∑ x_1 < x, Q f (v x x_1 2) + 91 * c ^ 2 ≤ 3.5 * (∑ x, Q f (Pi.single x (e 0)) + ∑ x, Q f (Pi.single x (e 1)) + ∑ x, Q f (Pi.single x (e 2))) + 91 * c ^ 2
 linarith [q 0,q 1,q 2]
def N : Space := !₂[0,0,0.451]
def A (f : X → ℝ) := 3*mean (U !₂[-3.233,0,-1.085]) f+3*mean (U !₂[3.233,0,-1.085]) f+mean (U !₂[0,1.513,1.675]) f+mean (U !₂[0,-1.513,1.675]) f
lemma en (h : S.IsState f) : S.energy f=K f/2+mean W f-7*mean (U N) f-A f+nuclearRepulsion nuclei := by
 have u (a) := (bu h 1 one_pos a).1
 --> u : ∀ (a : Space), Integrable (fun x => U a x * f x ^ 2) volume
 have w := (bw h 1 one_pos).1
 --> w : Integrable (fun x => W x * f x ^ 2) volume
 have q (i : Fin 14) := integrable_finsetSum Finset.univ fun k _ => iq h (Pi.single i (e k))
 --> q : ∀ (i : Fin 14), Integrable (fun a => ∑ i_1, (fderiv ℝ f a) (Pi.single i (e i_1)) ^ 2) volume
 have t : Integrable (kinetic S.mass f) := integrable_finsetSum _ fun i _ => integrable_finsetSum _ fun k _ => (iq h _).div_const _
 have k : ∫ x,kinetic S.mass f x=K f/2 := by
  simp only [kinetic,molecule,mul_one,← Finset.sum_div,integral_div]
  --> ⊢ (∫ (a : Fin 14 → Space), ∑ i, ∑ i_1, (fderiv ℝ f a) (Pi.single i (EuclideanSpace.single i_1 1)) ^ 2) / 2 = K f / 2
  rw [integral_finsetSum _ fun i _ => q i]
  --> ⊢ (∑ i, ∫ (a : X), ∑ i_1, (fderiv ℝ f a) (Pi.single i (e i_1)) ^ 2) / 2 = K f / 2
  simp only [integral_finsetSum _ fun k _ => iq h _,K,Ki,Q]
 have z (l : List (ℝ×Space)) : Integrable (fun x => (l.map fun n => n.1*(U n.2 x*f x^2)).sum) ∧ ∫ x,(l.map fun n => n.1*(U n.2 x*f x^2)).sum=(l.map fun n => n.1*mean (U n.2) f).sum := by
  induction l with
  --> ⊢ Integrable (fun x => (List.map … []).sum) volume ∧ ∫ (x : X), (List.map … []).sum = (List.map (fun n => n.1 * mean (U n.2) f) []).sum
  | nil => simp
  | cons n l i =>
   --> n : ℝ × Space
   --> i : Integrable (fun x => (List.map (fun n => n.1 * (U n.2 x * f x ^ 2)) l).sum) volume ∧ ∫ (x : X), (List.map (fun n => n.1 * (U n.2 x * f x ^ 2)) l).sum = (List.map (fun n => n.1 * mean (U n.2) f) l).sum
   --> ⊢ Integrable (fun x => (List.map … (n :: l)).sum) volume ∧ ∫ (x : X), (List.map … (n :: l)).sum = (List.map (fun n => n.1 * mean (U n.2) f) (n :: l)).sum
   simp only [List.map_cons,List.sum_cons]
   --> ⊢ Integrable (fun x => n.1 * (U n.2 x * f x ^ 2) + (List.map … l).sum) volume ∧ ∫ (x : X), n.1 * (U n.2 x * f x ^ 2) + (List.map … l).sum = n.1 * mean (U n.2) f + (List.map (fun n => n.1 * mean (U n.2) f) l).sum
   exact ⟨((u _).const_mul _).add i.1,by rw [integral_add ((u _).const_mul _) i.1,i.2,integral_const_mul,mean]⟩
 have c := i2 h (continuous_const (y:=nuclearRepulsion nuclei))
 --> c : Integrable (fun x => nuclearRepulsion nuclei * f x ^ 2) volume
 have E : S.energy f=∫ x,kinetic S.mass f x+W x*f x^2+nuclearRepulsion nuclei*f x^2-(nuclei.map fun n => n.1*(U n.2 x*f x^2)).sum := by
  refine integral_congr_ae (.of_forall fun x => ?_)
  --> x : Fin 14 → Space  ⊢ (fun x => kinetic S.mass f x + S.potential x * f x ^ 2) x = (fun x => …) x
  simp only [molecule]
  --> ⊢ kinetic (fun x => 1) f x + (coulomb nuclei x + nuclearRepulsion nuclei) * f x ^ 2 = kinetic (fun x => 1) f x + W x * f x ^ 2 + nuclearRepulsion nuclei * f x ^ 2 - …
  generalize nuclearRepulsion nuclei=R
  --> R : ℝ  ⊢ kinetic (fun x => 1) f x + (coulomb nuclei x + R) * f x ^ 2 = … + R * f x ^ 2 - …
  simp only [coulomb,W,pairSum,U,nuclei,List.map_cons,List.sum_cons,List.map_nil,List.sum_nil,add_zero,Finset.sum_sub_distrib,Finset.sum_add_distrib,div_eq_mul_inv,← Finset.mul_sum]
  ring
 rw [E,integral_sub (by exact (t.add w).add c) (z _).1,(z _).2,integral_add (by exact t.add w) c,integral_add t w,k,integral_const_mul,h.2.2.2]
 --> ⊢ (K f / 2 + ∫ (a : Fin 14 → Space), W a * f a ^ 2) + nuclearRepulsion nuclei * 1 - (List.map (fun n => n.1 * mean (U n.2) f) nuclei).sum = …
 simp only [nuclei,List.map_cons,List.sum_cons,List.map_nil,List.sum_nil,A,N,mean]; ring
def T (x : X) : X := (1/4:ℝ)•x+fun _ => (3/4:ℝ)•N
lemma cv (g : X → ℝ) : ∫ x,g (T x)=4^42*∫ x,g x := by
 unfold T
 --> ⊢ ∫ (x : X), g ((1 / 4) • x + fun x => (3 / 4) • N) = 4 ^ 42 * ∫ (x : X), g x
 rw [Measure.integral_comp_smul volume (fun x : X => g (x+fun _ => (3/4:ℝ)•N)),integral_add_right_eq_self]
 --> ⊢ |((1 / 4) ^ Module.finrank ℝ X)⁻¹| • ∫ (x : X), g x = 4 ^ 42 * ∫ (x : X), g x
 norm_num [Module.finrank_pi_fintype]
lemma sc (h : S.IsState f) : ∃ g,S.IsState g ∧ K g=K f/16 ∧ ∀ V : X → ℝ,(∀ x,V (T x)=4*V x) → mean V g=mean V f/4 := by
 have c : ContDiff ℝ (⊤:ℕ∞) T := by unfold T; /-> ⊢ ContDiff ℝ ↑⊤ fun x => (1 / 4) • x + fun x => (3 / 4) • N -/ fun_prop
 refine ⟨fun x => (1/4^21)*f (T x),⟨contDiff_const.mul (h.1.comp c),?_,?_,?_⟩,?_,?_⟩
 --> ⊢ HasCompactSupport fun x => 1 / 4 ^ 21 * f (T x)
 · exact ((h.2.1.comp_homeomorph (Homeomorph.addRight (fun _ => (3/4:ℝ)•N : X))).comp_smul (c:=(1/4:ℝ)) (by norm_num)).mul_left
 --> ⊢ S.Allowed fun x => 1 / 4 ^ 21 * f (T x)
 · intro i j n m x
   --> i j : Fin 14;  n : i ≠ j;  m : ↑i < 7 ↔ ↑j < 7;  x : Fin 14 → Space
   --> ⊢ (fun x => 1 / 4 ^ 21 * f (T x)) (x ∘ ⇑(Equiv.swap i j)) = -(fun x => 1 / 4 ^ 21 * f (T x)) x
   exact (congrArg ((1/4^21:ℝ)*·) (h.2.2.1 i j n m (T x))).trans (mul_neg _ _)
 --> ⊢ ∫ (x : Fin 14 → Space), (fun x => 1 / 4 ^ 21 * f (T x)) x ^ 2 = 1
 · simp only [mul_pow,integral_const_mul]; rw [cv (f ·^2),h.2.2.2]; /-> ⊢ (1 / 4 ^ 21) ^ 2 * (4 ^ 42 * 1) = 1 -/ norm_num
 --> ⊢ (K fun x => 1 / 4 ^ 21 * f (T x)) = K f / 16
 · have d (x v) : fderiv ℝ (fun x => (1/4^21)*f (T x)) x v=1/4^22*fderiv ℝ f (T x) v := by
    have t : HasFDerivAt T _ x := ((hasFDerivAt_id (𝕜:=ℝ) x).const_smul (1/4:ℝ)).add_const _
    --> t : HasFDerivAt T ((1 / 4) • ContinuousLinearMap.id ℝ X) x
    have z : HasFDerivAt (fun x => (1/4^21)*f (T x)) _ x := ((h.1.differentiable (by simp) _).hasFDerivAt.comp x t).const_mul (1/4^21:ℝ)
    --> z : HasFDerivAt (fun x => 1 / 4 ^ 21 * f (T x)) ((1 / 4 ^ 21) • fderiv ℝ f (T x) ∘SL ((1 / 4) • ContinuousLinearMap.id ℝ X)) x
    rw [z.fderiv]; simp; /-> ⊢ (4 ^ 21)⁻¹ * (4⁻¹ * (fderiv ℝ f (T x)) v) = (4 ^ 22)⁻¹ * (fderiv ℝ f (T x)) v -/ ring
   have q (v) : Q (fun x => (1/4^21)*f (T x)) v=Q f v/16 := by
    simp only [Q,d,mul_pow,integral_const_mul]; rw [cv (fderiv ℝ f · v^2)]; /-> ⊢ (1 / 4 ^ 22) ^ 2 * (4 ^ 42 * ∫ (x : X), (fderiv ℝ f x) v ^ 2) = (∫ (x : X), (fderiv ℝ f x) v ^ 2) / 16 -/ ring
   simp only [K,Ki,q,Finset.sum_div]
 --> ⊢ ∀ (V : X → ℝ), (∀ (x : X), V (T x) = 4 * V x) → (mean V fun x => 1 / 4 ^ 21 * f (T x)) = mean V f / 4
 · intro V v
   --> V : X → ℝ;  v : ∀ (x : X), V (T x) = 4 * V x
   have z := cv fun x => V x*f x^2
   --> z : ∫ (x : X), V (T x) * f (T x) ^ 2 = 4 ^ 42 * ∫ (x : X), V x * f x ^ 2
   simp only [v,mul_assoc,integral_const_mul] at z
   --> z : 4 * ∫ (a : X), V a * f (T a) ^ 2 = 4 ^ 42 * ∫ (x : X), V x * f x ^ 2
   simp only [mean,mul_pow,mul_left_comm (V _),integral_const_mul]; /-> ⊢ (1 / 4 ^ 21) ^ 2 * ∫ (a : Fin 14 → Space), V a * f (T a) ^ 2 = (∫ (x : Fin 14 → Space), V x * f x ^ 2) / 4 -/ linarith
lemma up (a f) : 0≤ mean (U a) f := by unfold mean U; /-> ⊢ 0 ≤ ∫ (x : Fin 14 → Space), (∑ i, 1 / ‖x i - a‖) * f x ^ 2 -/ positivity
lemma wp (f) : 0≤ mean W f := by unfold mean W pairSum; positivity
lemma ab {b} (h : ∀ a,B f (U a) b) : A f≤3*b+3*b+b+b := by
 unfold A; /-> ⊢ 3 * mean (U !₂[-3.233, 0, -1.085]) f + 3 * mean (U !₂[3.233, 0, -1.085]) f + mean (U !₂[0, 1.513, 1.675]) f + mean (U !₂[0, -1.513, 1.675]) f ≤ 3 * b + 3 * b + b + b -/ gcongr <;> exact (h _).2
lemma dp (f : X → ℝ) : 0 ≤ directEnergy f := div_nonneg (integral_nonneg fun x => mul_nonneg (integral_nonneg fun y => by positivity) (sq_nonneg _)) zero_le_two
lemma key (h : S.IsState f) (l : S.energy f≤S.groundEnergy+0.0001) : -2770.2≤ mean W f-directEnergy f ∧ mean W f-directEnergy f≤1366.29 := by
 have bd : BddBelow (S.energy '' {f | S.IsState f}) := by
  use nuclearRepulsion nuclei-1575
  --> ⊢ nuclearRepulsion nuclei - 1575 ∈ lowerBounds (S.energy '' {f | S.IsState f})
  rintro _ ⟨g,G,rfl⟩
  --> g : (Fin 14 → Space) → ℝ;  G : g ∈ {f | S.IsState f}  ⊢ nuclearRepulsion nuclei - 1575 ≤ S.energy g
  have b := bu G 15 (by norm_num)
  --> b : ∀ (a : Space), B g (U a) ((K g + 14 * 15 ^ 2) / (2 * 15))
  linarith [en G,ab b,(b N).2,wp g]
 obtain ⟨g,G,k,m⟩ := sc h
 --> g : (Fin 14 → Space) → ℝ;  G : S.IsState g;  k : K g = K f / 16
 --> m : ∀ (V : X → ℝ), (∀ (x : X), V (T x) = 4 * V x) → mean V g = mean V f / 4
 have o : S.groundEnergy≤S.energy g := csInf_le bd ⟨g,G,rfl⟩
 have n (a b : Space) (E : a=(1/4:ℝ)•b) : 1/‖a‖=4*(1/‖b‖) := by simp [E,norm_smul,mul_comm]
 have w := m W fun x => by
  --> x : X  ⊢ W (T x) = 4 * W x
  simp only [W,pairSum,Finset.mul_sum]
  --> ⊢ ∑ x_1, ∑ x_2 < x_1, 1 / ‖T x x_1 - T x x_2‖ = ∑ x_1, ∑ i < x_1, 4 * (1 / ‖x x_1 - x i‖)
  exact Finset.sum_congr rfl fun i _ => Finset.sum_congr rfl fun j _ => n _ _ (by simp only [T,Pi.add_apply,Pi.smul_apply]; /-> i : Fin 14;  x✝¹ : i ∈ Finset.univ;  j : Fin 14;  x✝ : j ∈ Finset.Iio i  ⊢ (1 / 4) • x i + (3 / 4) • N - ((1 / 4) • x j + (3 / 4) • N) = (1 / 4) • (x i - x j) -/ module)
 --> w : mean W g = mean W f / 4
 have u := m (U N) fun x => by
  --> x : X  ⊢ U N (T x) = 4 * U N x
  simp only [U,Finset.mul_sum]
  --> ⊢ ∑ i, 1 / ‖T x i - N‖ = ∑ i, 4 * (1 / ‖x i - N‖)
  exact Finset.sum_congr rfl fun j _ => n _ _ (by simp only [T,Pi.add_apply,Pi.smul_apply]; /-> j : Fin 14;  x✝ : j ∈ Finset.univ  ⊢ (1 / 4) • x j + (3 / 4) • N - N = (1 / 4) • (x j - N) -/ module)
 --> u : mean (U N) g = mean (U N) f / 4
 have ap (g) : 0≤A g := by unfold A mean U; /-> ⊢ 0 ≤ (((3 * ∫ (x : Fin 14 → Space), (∑ i, 1 / ‖x i - !₂[-3.233, 0, -1.085]‖) * g x ^ 2) + 3 * ∫ (x : Fin 14 → Space), (∑ i, 1 / ‖x i - !₂[3.233, 0, -1.085]‖) * g x ^ 2) + ∫ (x : Fin 14 → Space), (∑ i, 1 / ‖x i - !₂[0, 1.513, 1.675]‖) * g x ^ 2) + ∫ (x : Fin 14 → Space), (∑ i, 1 / ‖x i - !₂[0, -1.513, 1.675]‖) * g x ^ 2 -/ positivity
 have b := bu h (28267/1000) (by norm_num)
 --> b : ∀ (a : Space), B f (U a) ((K f + 14 * (28267 / 1000) ^ 2) / (2 * (28267 / 1000)))
 conv at b => intro a; arg 3; norm_num [div_div_eq_mul_div]
 --> b : ∀ (a : Space), B f (U a) ((K f + 5593163023 / 500000) * 500 / 28267)
 have k0 : S.energy f ≤ S.energy g+1/10000 := by linarith only [l,o]
 rw [en h,en G,k,w,u] at k0
 --> k0 : K f / 2 + mean W f - 7 * mean (U N) f - A f + nuclearRepulsion nuclei ≤ K f / 16 / 2 + mean W f / 4 - 7 * (mean (U N) f / 4) - A g + nuclearRepulsion nuclei + 1 / 10000
 have k1 : 15/32*K f ≤ 21/4*mean (U N) f+A f+1/10000 := by linarith only [k0,ap g,wp f]
 have kk : K f ≤ 11186.2 := by linarith only [k1,ab b,(b N).2]
 have H (a) : B f (U a) 395.74 := (b a).mono (by linarith only [kk])
 have D : directEnergy f≤(∫ x,(14*395.74)*f x^2)/2 := by
  refine div_le_div_of_nonneg_right (integral_mono_of_nonneg (.of_forall fun x => by unfold mean; positivity) (i2 h continuous_const) (.of_forall fun x => mul_le_mul_of_nonneg_right ?_ (sq_nonneg _))) zero_le_two
  --> x : Fin 14 → Space  ⊢ (fun x => mean (fun y => ∑ i, ∑ j, 1 / ‖x i - y j‖) f) x ≤ 14 * 395.74
  simpa [U,norm_sub_rev] using (bs Finset.univ fun i _ => H (x i)).2
 rw [integral_const_mul,h.2.2.2] at D
 --> D : directEnergy f ≤ 14 * 395.74 * 1 / 2
 have P := dp f
 --> P : 0 ≤ directEnergy f
 have it (j : ℕ) : ∃ g,S.IsState g ∧ K g≤12000/16^j := by
  induction j with
  --> ⊢ ∃ g, S.IsState g ∧ K g ≤ 12000 / 16 ^ 0
  | zero => exact ⟨f,h,by linarith only [kk]⟩
  | succ j i =>
   --> i : ∃ g, S.IsState g ∧ K g ≤ 12000 / 16 ^ j  ⊢ ∃ g, S.IsState g ∧ K g ≤ 12000 / 16 ^ (j + 1)
   obtain ⟨p,q,r⟩ := i
   --> p : (Fin 14 → Space) → ℝ;  q : S.IsState p;  r : K p ≤ 12000 / 16 ^ j
   obtain ⟨s,t,v,_⟩ := sc q
   --> s : (Fin 14 → Space) → ℝ;  t : S.IsState s;  v : K s = K p / 16
   --> right✝ : ∀ (V : X → ℝ), (∀ (x : X), V (T x) = 4 * V x) → mean V s = mean V p / 4
   exact ⟨s,t,by rw [pow_succ,← div_div]; /-> ⊢ K s ≤ 12000 / 16 ^ j / 16 -/ linarith⟩
 obtain ⟨p,q,r⟩ := it 20
 --> p : (Fin 14 → Space) → ℝ;  q : S.IsState p;  r : K p ≤ 12000 / 16 ^ 20
 have b1 := (bw q (1/1000000) (by norm_num)).2
 --> b1 : mean W p ≤ (3.5 * K p + 91 * (1 / 1000000) ^ 2) / (2 * (1 / 1000000))
 have b2 := (bw h (15014/1000) (by norm_num)).2
 --> b2 : mean W f ≤ (3.5 * K f + 91 * (15014 / 1000) ^ 2) / (2 * (15014 / 1000))
 norm_num [div_div_eq_mul_div] at b1 b2 r
 --> b1 : mean W p ≤ (7 / 2 * K p + 91 / 1000000000000) * 500000
 --> b2 : mean W f ≤ (7 / 2 * K f + 5128309459 / 250000) * 250 / 7507
 --> r : K p ≤ 375 / 37778931862957161709568
 have b := bu h (2046/100) (by norm_num)
 --> b : ∀ (a : Space), B f (U a) ((K f + 14 * (2046 / 100) ^ 2) / (2 * (2046 / 100)))
 conv at b => intro a; arg 3; norm_num [div_div_eq_mul_div]
 --> b : ∀ (a : Space), B f (U a) ((K f + 7325703 / 1250) * 25 / 1023)
 exact ⟨by linarith [wp f],by linarith only [l,P,r,(show S.groundEnergy ≤ S.energy p from csInf_le bd ⟨p,q,rfl⟩),en h,en q,ap p,up N p,b1,b2,ab b,(b N).2]⟩
lemma ex : ∃ f,S.IsState f := …  -- left out, as it's proved elsewhere
theorem main : Facts → Claim (-2770.2) ∧ ¬Claim (1366.3) :=
 by
 intro _
 --> a✝ : Facts
 let Z := {a : ℝ | ∃ ε>0,∀ f,S.IsState f → S.energy f≤S.groundEnergy+ε → a≤ mean W f-directEnergy f}
 have l : -2770.2∈Z := ⟨0.0001,by norm_num,fun f h l => (key h l).1⟩
 have u : ∀ a∈Z,a≤1366.29 := by
  rintro a ⟨d,p,H⟩
  --> a d : ℝ;  p : d > 0
  --> H : ∀ (f : (Fin 14 → Space) → ℝ), S.IsState f → S.energy f ≤ S.groundEnergy + d → a ≤ mean W f - directEnergy f
  obtain ⟨_,⟨f,h,rfl⟩,q⟩ := Real.lt_sInf_add_pos (Set.Nonempty.image S.energy (s:={f | S.IsState f}) ex) (lt_min p (show (0:ℝ)<0.0001 by norm_num))
  --> f : (Fin 14 → Space) → ℝ;  h : f ∈ {f | S.IsState f}
  --> q : S.energy f < sInf (S.energy '' {f | S.IsState f}) + min d 1e-4
  exact (H f h (q.le.trans (add_le_add le_rfl (min_le_left _ _)))).trans (key h (q.le.trans (add_le_add le_rfl (min_le_right _ _)))).2
 exact ⟨le_csSup ⟨_,u⟩ l,not_le.2 ((csSup_le ⟨_,l⟩ u).trans_lt (by norm_num))⟩
end
```
